# Energy of the molecule BeLiH (SMILES [Li][BeH]) with one Li–Be bond stretched to about 1.3 times its length: bounds proved in Lean

## Problem

I want rigorous lower and upper bounds on the ground-state energy of the molecule BeLiH (SMILES [Li][BeH]) with one Li–Be bond stretched to about 1.3 times its length, in hartree. It has 8 electrons, whose total spin is free. The Hamiltonian is the nonrelativistic Coulomb one, with fixed point nuclei, and the energy includes their repulsion. The Lean file below gives their positions in bohr.

## Result

The exact value is between -74.109 and 3.9395.

## The claim in Lean 4

```lean
import Mathlib

open MeasureTheory

abbrev Space := EuclideanSpace ℝ (Fin 3)

/-- `N` quantum particles: their masses, their potential energy, and a condition on their wave function. -/
structure Particles (N : ℕ) where
  mass : Fin N → ℝ
  potential : (Fin N → Space) → ℝ
  Allowed : ((Fin N → Space) → ℝ) → Prop

def Particles.IsState {N : ℕ} (S : Particles N) (ψ : (Fin N → Space) → ℝ) : Prop :=
  ContDiff ℝ (⊤ : ℕ∞) ψ ∧ HasCompactSupport ψ ∧ S.Allowed ψ ∧ ∫ x, ψ x ^ 2 = 1

noncomputable def kinetic {N : ℕ} (mass : Fin N → ℝ) (ψ : (Fin N → Space) → ℝ)
    (x : Fin N → Space) : ℝ :=
  ∑ i, ∑ k, fderiv ℝ ψ x (Pi.single i (EuclideanSpace.single k 1)) ^ 2 / (2 * mass i)

noncomputable def Particles.energy {N : ℕ} (S : Particles N) (ψ : (Fin N → Space) → ℝ) : ℝ :=
  ∫ x, (kinetic S.mass ψ x + S.potential x * ψ x ^ 2)

noncomputable def Particles.groundEnergy {N : ℕ} (S : Particles N) : ℝ :=
  sInf (S.energy '' {ψ | S.IsState ψ})

/-- The Pauli principle for electrons, of which the first `up` have spin up and the rest spin down. -/
def Pauli {N : ℕ} (up : ℕ) (ψ : (Fin N → Space) → ℝ) : Prop :=
  ∀ i j : Fin N, i ≠ j → (i.val < up ↔ j.val < up) → ∀ x, ψ (x ∘ Equiv.swap i j) = -ψ x

/-- The Coulomb energy of electrons at `x`, among nuclei given as (charge, position). -/
noncomputable def coulomb {N : ℕ} (nuclei : List (ℝ × Space)) (x : Fin N → Space) : ℝ :=
  ∑ i, ((∑ j ∈ Finset.Iio i, 1 / ‖x i - x j‖) - (nuclei.map fun n => n.1 / ‖x i - n.2‖).sum)

/-- The Coulomb repulsion of the nuclei, with each pair counted once. -/
noncomputable def nuclearRepulsion : List (ℝ × Space) → ℝ
  | [] => 0
  | n :: rest => (rest.map fun m => n.1 * m.1 / ‖n.2 - m.2‖).sum + nuclearRepulsion rest

/-- `N` electrons, `up` of them with spin up, among fixed nuclei. -/
noncomputable def molecule (N up : ℕ) (nuclei : List (ℝ × Space)) : Particles N where
  mass _ := 1
  potential x := coulomb nuclei x + nuclearRepulsion nuclei
  Allowed := Pauli up

/-- The same particles, with a further condition on their wave function. -/
def Particles.restrict {N : ℕ} (S : Particles N) (P : ((Fin N → Space) → ℝ) → Prop) : Particles N :=
  { S with Allowed := fun ψ => S.Allowed ψ ∧ P ψ }

/-- The same particles, with `V` added to their potential energy. -/
def Particles.perturb {N : ℕ} (S : Particles N) (V : (Fin N → Space) → ℝ) : Particles N :=
  { S with potential := fun x => S.potential x + V x }

/-- The energy levels, by the min-max principle. They are counted from 0, with multiplicity. -/
noncomputable def Particles.level {N : ℕ} (S : Particles N) (k : ℕ) : ℝ :=
  sInf {E | ∃ ψ : Fin (k + 1) → (Fin N → Space) → ℝ, ∀ c : Fin (k + 1) → ℝ, ∑ a, c a ^ 2 = 1 →
    S.IsState (∑ a, c a • ψ a) ∧ S.energy (∑ a, c a • ψ a) ≤ E}

noncomputable def mean {N : ℕ} (f ψ : (Fin N → Space) → ℝ) : ℝ :=
  ∫ x, f x * ψ x ^ 2

/-- The value of `A` in the ground state, or its least value if there are several: the lower limit of
`A ψ` as the energy of `ψ` tends to the lowest. -/
noncomputable def Particles.groundValue {N : ℕ} (S : Particles N) (A : ((Fin N → Space) → ℝ) → ℝ) : ℝ :=
  sSup {a | ∃ ε > 0, ∀ ψ, S.IsState ψ → S.energy ψ ≤ S.groundEnergy + ε → a ≤ A ψ}

noncomputable def nuclei : List (ℝ × Space) :=
  [(3, !₂[0, 0, 4.021]), (4, !₂[0, 0, -1.899]), (1, !₂[0, 0, -4.465])]

noncomputable def quantity : ℝ :=
  (molecule 8 4 nuclei).groundEnergy

def Claim (bound : ℝ) : Prop :=
  bound ≤ quantity
```

No numerical facts are assumed, so `Facts` below is just `True`.

## Proof

Comments that start with `-->` or `/->` are Lean's own output: what is new in the first goal and its hypotheses before the next tactic, apart from very long entries. In them, … is a subterm that hasn't changed since that goal or hypothesis was last shown.

```lean
noncomputable section
open Real Filter Topology
lemma ue (t w b:ℝ) (hw:0 ≤ w) (h:w*exp t ≤ 1) (hb:1 ≤ b) (ht:b ≤ t ∨ b=1) : w*t*exp b ≤ b := by
  have a:=add_one_le_exp (t-b)
  --> a : t - b + 1 ≤ rexp (t - b)
  have c:t ≤ b*exp (t-b) := by rcases ht with h|rfl <;> nlinarith
  calc _  ≤  w*(b*exp (t-b))*exp b := by gcongr
    _ = b*(w*exp t) := by rw [exp_sub];/-> ⊢ w * (b * (rexp t / rexp b)) * rexp b = b * (w * rexp t) -/ field_simp
    _  ≤  b := by nlinarith
def U (t u:ℝ) := (t ≤ 1 ∧ u ≤ 0.371) ∨ (t ≤ 2 ∧ 1 ≤ t ∧ u ≤ 0.08) ∨ (2 ≤ t ∧ u ≤ 0.003)
lemma uu (t w:ℝ) (hw:0 ≤ w) (h:w*exp (4.004*t) ≤ 1) : U t (w*(4.004*t)) := by
  have e:2.7 ≤ exp 1 := by linarith [exp_one_gt_d9]
  have f (n:ℕ):2.7^n ≤ exp n := by rw [← exp_one_pow];/-> ⊢ 2.7 ^ n ≤ rexp 1 ^ n -/ gcongr
  have f4:=f 4
  --> f4 : 2.7 ^ 4 ≤ rexp ↑4
  have f8:=f 8
  --> f8 : 2.7 ^ 8 ≤ rexp ↑8
  norm_num at f4 f8
  --> f4 : 531441 / 10000 ≤ rexp 4;  f8 : 282429536481 / 100000000 ≤ rexp 8
  rcases le_total t 1 with a|a
  --> a : t ≤ 1
  · exact .inl ⟨a,by nlinarith only [e,ue _ w 1 hw h le_rfl (.inr rfl)]⟩
  --> a : 1 ≤ t
  rcases le_total t 2 with b|b
  --> b : t ≤ 2
  · exact .inr (.inl ⟨b,a,by nlinarith only [f4,ue _ w 4 hw h (by norm_num) (.inl (by linarith))]⟩)
  --> b : 2 ≤ t
  · exact .inr (.inr ⟨b,by nlinarith only [f8,ue _ w 8 hw h (by norm_num) (.inl (by linarith))]⟩)
lemma p0 {m s w:ℝ} (hm:0< m) (h:m ≤ s) (d:5.92 ≤ m+s) (u:U (s-m) (w*(4.004*(s-m)))) (e:m ≤ 1.5) : 3/s+4.004*w*(1/m-1/s) ≤ 0.002/m+0.733 := by
  have hs:0<s := by linarith
  have q:0 ≤ s-5.92/2 := by linarith
  have k:3*m+w*(4.004*(s-m)) ≤ 0.002*s+0.733*m*s := by
    generalize w*(4.004*(s-m))=v at *
    --> v : ℝ;  u : U (s - m) v  ⊢ 3 * m + v ≤ 2e-3 * s + 0.733 * m * s
    have := mul_nonneg hm.le (sub_nonneg.2 d)
    --> this : 0 ≤ m * (m + s - 5.92)
    rcases u with ⟨a,b⟩|⟨a,b,c⟩|⟨a,b⟩ <;> rcases le_total m (5.92/2) with z|z <;> nlinarith
  have := div_le_div_of_nonneg_right k (mul_pos hm hs).le
  --> this : (3 * m + w * (4.004 * (s - m))) / (m * s) ≤ (2e-3 * s + 0.733 * m * s) / (m * s)
  refine le_trans (le_of_eq ?_) (this.trans (le_of_eq ?_)) <;> field_simp
lemma p1 {m s w:ℝ} (hm:0< m) (h:m ≤ s) (d:2.566 ≤ m+s) (u:U (s-m) (w*(4.004*(s-m)))) (e:0< m) : 1/s+4.004*w*(1/m-1/s) ≤ 0.002/m+1.007 := …  -- left out, as it's much like another proof
lemma p2 {m s w:ℝ} (hm:0< m) (h:m ≤ s) (d:5.92 ≤ m+s) (u:U (s-m) (w*(4.004*(s-m)))) (e:m ≤ 2) : 3/s+4.004*w*(1/m-1/s) ≤ 0.002/m+0.85 := …  -- left out, as it's much like another proof
lemma p3 {m s w:ℝ} (hm:0< m) (h:m ≤ s) (d:2.566 ≤ m+s) (u:U (s-m) (w*(4.004*(s-m)))) (e:1.5 ≤ m) : 1/s+4.004*w*(1/m-1/s) ≤ 0.002/m+0.85 := …  -- left out, as it's much like another proof
lemma p4 {m s w:ℝ} (hm:0< m) (h:m ≤ s) (d:5.92 ≤ m+s) (u:U (s-m) (w*(4.004*(s-m)))) (e:2 ≤ m) : 3/s+4.004*w*(1/m-1/s) ≤ 0.002/m+1.1 := …  -- left out, as it's much like another proof
lemma p5 {m s w:ℝ} (hm:0< m) (h:m ≤ s) (d:2.566 ≤ m+s) (u:U (s-m) (w*(4.004*(s-m)))) (e:2 ≤ m) : 1/s+4.004*w*(1/m-1/s) ≤ 0.002/m+0.62 := …  -- left out, as it's much like another proof
lemma p6 {m s w:ℝ} (hm:0< m) (h:m ≤ s) (d:5.92 ≤ m+s) (u:U (s-m) (w*(4.004*(s-m)))) (e:0< m) : 4/s+4.004*w*(1/m-1/s) ≤ 0.9/m+1.3 := …  -- left out, as it's much like another proof
lemma p7 {m s w:ℝ} (hm:0< m) (h:m ≤ s) (d:8.486 ≤ m+s) (u:U (s-m) (w*(4.004*(s-m)))) (e:0< m) : 1/s+4.004*w*(1/m-1/s) ≤ 0.1/m+0.4 := …  -- left out, as it's much like another proof
lemma p8 {m s w:ℝ} (hm:0< m) (h:m ≤ s) (d:8.486 ≤ m+s) (u:U (s-m) (w*(4.004*(s-m)))) (e:0< m) : 3/s+4.004*w*(1/m-1/s) ≤ 0.004/m+0.73 := …  -- left out, as it's much like another proof
lemma p9 {m s w:ℝ} (hm:0< m) (h:m ≤ s) (d:2.566 ≤ m+s) (u:U (s-m) (w*(4.004*(s-m)))) (e:0< m) : 4/s+4.004*w*(1/m-1/s) ≤ 3/m+1.007 := by
  have hs:0<s := by linarith
  have q:0 ≤ s-2.566/2 := by linarith
  have k:4*m+w*(4.004*(s-m)) ≤ 3*s+1.007*m*s := by
    generalize w*(4.004*(s-m))=v at *
    --> v : ℝ;  u : U (s - m) v  ⊢ 4 * m + v ≤ 3 * s + 1.007 * m * s
    have := mul_nonneg hm.le (sub_nonneg.2 d)
    --> this : 0 ≤ m * (m + s - 2.566)
    rcases u with ⟨a,b⟩|⟨a,b,c⟩|⟨a,b⟩ <;> rcases le_total m (2.566/2) with z|z <;> nlinarith
  have := div_le_div_of_nonneg_right k (mul_pos hm hs).le
  --> this : (4 * m + w * (4.004 * (s - m))) / (m * s) ≤ (3 * s + 1.007 * m * s) / (m * s)
  refine le_trans (le_of_eq ?_) (this.trans (le_of_eq ?_)) <;> field_simp
def ee (s:ℝ) := exp (-4.004*s)
lemma pt (a b c:ℝ) (ha:0<a) (hb:0<b) (hc:0<c) (h1:5.92 ≤ a+b) (h2:2.566 ≤ b+c) (h3:8.486 ≤ a+c) :
 3/a+4/b+1/c+(ee a*(4.004^2-8.008/a)+ee b*(4.004^2-8.008/b)+ee c*(4.004^2-8.008/c))/(ee a+ee b+ee c)/2 ≤ 9.75601 := by
  have p (s):0<ee s := exp_pos _
  have pa:=p a;have pb:=p b;have pc:=p c
  --> pa : 0 < ee a;  pb : 0 < ee b;  pc : 0 < ee c
  generalize hS:ee a+ee b+ee c=S
  --> S : ℝ;  hS : ee a + ee b + ee c = S  ⊢ 3 / a + 4 / b + 1 / c + … / S / 2 ≤ 9.75601
  have ps:0<S := by linarith
  have w:(ee a+ee b+ee c)/S=1 := by rw [hS,div_self ps.ne']
  have u (m s) (h:ee m ≤ S) := uu (s-m) (ee s/S) (div_pos (p s) ps).le (by
    --> m s : ℝ;  h : ee m ≤ S  ⊢ ee s / S * rexp (4.004 * (s - m)) ≤ 1
    rw [div_mul_eq_mul_div,div_le_one ps,ee,← exp_add]
    --> ⊢ rexp (-4.004 * s + 4.004 * (s - m)) ≤ S
    exact le_trans (exp_le_exp.2 (by linarith)) h)
  --> u : ∀ (m s : ℝ), ee m ≤ S → U (s - m) (ee s / S * (4.004 * (s - m)))
  have cs:(b ≤ a∧b ≤ c∧b ≤ 1.5)∨(b ≤ a∧b ≤ c∧1.5 ≤ b∧b ≤ 2)∨(b ≤ a∧b ≤ c∧2 ≤ b)∨(a ≤ b∧a ≤ c∧True)∨(c ≤ a∧c ≤ b∧True) := by clear * -;grind
  rcases cs with ⟨x,y,z⟩|⟨x,y,z,z'⟩|⟨x,y,z⟩|⟨x,y,z⟩|⟨x,y,z⟩
  --> x : b ≤ a;  y : b ≤ c;  z : b ≤ 1.5
  · have A:=p0 hb x (by linarith) (u _ _ (by linarith)) (by assumption)
    --> A : 3 / a + 4.004 * (ee a / S) * (1 / b - 1 / a) ≤ 2e-3 / b + 0.733
    have B:=p1 hb y (by linarith) (u _ _ (by linarith)) (by assumption)
    --> B : 1 / c + 4.004 * (ee c / S) * (1 / b - 1 / c) ≤ 2e-3 / b + 1.007
    have C:=congrArg (·/b) w
    --> C : (ee a + ee b + ee c) / S / b = 1 / b
    ring_nf at A B C w ⊢
    --> A : a⁻¹ * 3 + a⁻¹ * ee a * S⁻¹ * (-1001 / 250) + ee a * S⁻¹ * b⁻¹ * (1001 / 250) ≤ 733 / 1000 + b⁻¹ * (1 / 500)
    --> B : S⁻¹ * b⁻¹ * ee c * (1001 / 250) + S⁻¹ * c⁻¹ * ee c * (-1001 / 250) + c⁻¹ ≤ 1007 / 1000 + b⁻¹ * (1 / 500)
    --> C : ee a * S⁻¹ * b⁻¹ + S⁻¹ * b⁻¹ * ee c + S⁻¹ * b⁻¹ * ee b = b⁻¹
    --> w : ee a * S⁻¹ + S⁻¹ * ee c + S⁻¹ * ee b = 1
    --> ⊢ a⁻¹ * 3 + a⁻¹ * ee a * S⁻¹ * (-1001 / 250) + ee a * S⁻¹ * (1002001 / 125000) + S⁻¹ * b⁻¹ * ee b * (-1001 / 250) + S⁻¹ * c⁻¹ * ee c * (-1001 / 250) + S⁻¹ * ee c * (1002001 / 125000) + S⁻¹ * ee b * (1002001 / 125000) + b⁻¹ * 4 + c⁻¹ ≤ 975601 / 100000
    linarith only [A,B,C,w,inv_pos.2 ha]
  --> x : b ≤ a;  y : b ≤ c;  z : 1.5 ≤ b;  z' : b ≤ 2
  · have A:=p2 hb x (by linarith) (u _ _ (by linarith)) (by assumption)
    --> A : 3 / a + 4.004 * (ee a / S) * (1 / b - 1 / a) ≤ 2e-3 / b + 0.85
    have B:=p3 hb y (by linarith) (u _ _ (by linarith)) (by assumption)
    --> B : 1 / c + 4.004 * (ee c / S) * (1 / b - 1 / c) ≤ 2e-3 / b + 0.85
    have C:=congrArg (·/b) w
    --> C : (ee a + ee b + ee c) / S / b = 1 / b
    ring_nf at A B C w ⊢
    --> A : a⁻¹ * 3 + a⁻¹ * ee a * S⁻¹ * (-1001 / 250) + ee a * S⁻¹ * b⁻¹ * (1001 / 250) ≤ 17 / 20 + b⁻¹ * (1 / 500)
    --> B : S⁻¹ * b⁻¹ * ee c * (1001 / 250) + S⁻¹ * c⁻¹ * ee c * (-1001 / 250) + c⁻¹ ≤ 17 / 20 + b⁻¹ * (1 / 500)
    --> C : ee a * S⁻¹ * b⁻¹ + S⁻¹ * b⁻¹ * ee c + S⁻¹ * b⁻¹ * ee b = b⁻¹
    --> w : ee a * S⁻¹ + S⁻¹ * ee c + S⁻¹ * ee b = 1
    --> ⊢ a⁻¹ * 3 + a⁻¹ * ee a * S⁻¹ * (-1001 / 250) + ee a * S⁻¹ * (1002001 / 125000) + S⁻¹ * b⁻¹ * ee b * (-1001 / 250) + S⁻¹ * c⁻¹ * ee c * (-1001 / 250) + S⁻¹ * ee c * (1002001 / 125000) + S⁻¹ * ee b * (1002001 / 125000) + b⁻¹ * 4 + c⁻¹ ≤ 975601 / 100000
    linarith only [A,B,C,w,inv_pos.2 ha]
  --> x : b ≤ a;  y : b ≤ c;  z : 2 ≤ b
  · have A:=p4 hb x (by linarith) (u _ _ (by linarith)) (by assumption)
    --> A : 3 / a + 4.004 * (ee a / S) * (1 / b - 1 / a) ≤ 2e-3 / b + 1.1
    have B:=p5 hb y (by linarith) (u _ _ (by linarith)) (by assumption)
    --> B : 1 / c + 4.004 * (ee c / S) * (1 / b - 1 / c) ≤ 2e-3 / b + 0.62
    have C:=congrArg (·/b) w
    --> C : (ee a + ee b + ee c) / S / b = 1 / b
    ring_nf at A B C w ⊢
    --> A : a⁻¹ * 3 + a⁻¹ * ee a * S⁻¹ * (-1001 / 250) + ee a * S⁻¹ * b⁻¹ * (1001 / 250) ≤ 11 / 10 + b⁻¹ * (1 / 500)
    --> B : S⁻¹ * b⁻¹ * ee c * (1001 / 250) + S⁻¹ * c⁻¹ * ee c * (-1001 / 250) + c⁻¹ ≤ 31 / 50 + b⁻¹ * (1 / 500)
    --> C : ee a * S⁻¹ * b⁻¹ + S⁻¹ * b⁻¹ * ee c + S⁻¹ * b⁻¹ * ee b = b⁻¹
    --> w : ee a * S⁻¹ + S⁻¹ * ee c + S⁻¹ * ee b = 1
    --> ⊢ a⁻¹ * 3 + a⁻¹ * ee a * S⁻¹ * (-1001 / 250) + ee a * S⁻¹ * (1002001 / 125000) + S⁻¹ * b⁻¹ * ee b * (-1001 / 250) + S⁻¹ * c⁻¹ * ee c * (-1001 / 250) + S⁻¹ * ee c * (1002001 / 125000) + S⁻¹ * ee b * (1002001 / 125000) + b⁻¹ * 4 + c⁻¹ ≤ 975601 / 100000
    linarith only [A,B,C,w,inv_pos.2 ha]
  --> x : a ≤ b;  y : a ≤ c;  z : True
  · have A:=p6 ha x (by linarith) (u _ _ (by linarith)) (by assumption)
    --> A : 4 / b + 4.004 * (ee b / S) * (1 / a - 1 / b) ≤ 0.9 / a + 1.3
    have B:=p7 ha y (by linarith) (u _ _ (by linarith)) (by assumption)
    --> B : 1 / c + 4.004 * (ee c / S) * (1 / a - 1 / c) ≤ 0.1 / a + 0.4
    have C:=congrArg (·/a) w
    --> C : (ee a + ee b + ee c) / S / a = 1 / a
    ring_nf at A B C w ⊢
    --> A : b⁻¹ * 4 + b⁻¹ * ee b * S⁻¹ * (-1001 / 250) + ee b * S⁻¹ * a⁻¹ * (1001 / 250) ≤ 13 / 10 + a⁻¹ * (9 / 10)
    --> B : S⁻¹ * a⁻¹ * ee c * (1001 / 250) + S⁻¹ * c⁻¹ * ee c * (-1001 / 250) + c⁻¹ ≤ 2 / 5 + a⁻¹ * (1 / 10)
    --> C : ee b * S⁻¹ * a⁻¹ + S⁻¹ * a⁻¹ * ee c + S⁻¹ * a⁻¹ * ee a = a⁻¹
    --> w : ee b * S⁻¹ + S⁻¹ * ee c + S⁻¹ * ee a = 1
    --> ⊢ b⁻¹ * 4 + b⁻¹ * ee b * S⁻¹ * (-1001 / 250) + ee b * S⁻¹ * (1002001 / 125000) + S⁻¹ * a⁻¹ * ee a * (-1001 / 250) + S⁻¹ * c⁻¹ * ee c * (-1001 / 250) + S⁻¹ * ee c * (1002001 / 125000) + S⁻¹ * ee a * (1002001 / 125000) + a⁻¹ * 3 + c⁻¹ ≤ 975601 / 100000
    linarith only [A,B,C,w,inv_pos.2 ha]
  --> x : c ≤ a;  y : c ≤ b;  z : True
  · have A:=p8 hc x (by linarith) (u _ _ (by linarith)) (by assumption)
    --> A : 3 / a + 4.004 * (ee a / S) * (1 / c - 1 / a) ≤ 4e-3 / c + 0.73
    have B:=p9 hc y (by linarith) (u _ _ (by linarith)) (by assumption)
    --> B : 4 / b + 4.004 * (ee b / S) * (1 / c - 1 / b) ≤ 3 / c + 1.007
    have C:=congrArg (·/c) w
    --> C : (ee a + ee b + ee c) / S / c = 1 / c
    ring_nf at A B C w ⊢
    --> A : a⁻¹ * 3 + a⁻¹ * ee a * S⁻¹ * (-1001 / 250) + ee a * S⁻¹ * c⁻¹ * (1001 / 250) ≤ 73 / 100 + c⁻¹ * (1 / 250)
    --> B : S⁻¹ * c⁻¹ * ee b * (1001 / 250) + S⁻¹ * b⁻¹ * ee b * (-1001 / 250) + b⁻¹ * 4 ≤ 1007 / 1000 + c⁻¹ * 3
    --> C : ee a * S⁻¹ * c⁻¹ + S⁻¹ * c⁻¹ * ee b + S⁻¹ * c⁻¹ * ee c = c⁻¹
    --> w : ee a * S⁻¹ + S⁻¹ * ee b + S⁻¹ * ee c = 1
    --> ⊢ a⁻¹ * 3 + a⁻¹ * ee a * S⁻¹ * (-1001 / 250) + ee a * S⁻¹ * (1002001 / 125000) + S⁻¹ * c⁻¹ * ee c * (-1001 / 250) + S⁻¹ * b⁻¹ * ee b * (-1001 / 250) + S⁻¹ * ee b * (1002001 / 125000) + S⁻¹ * ee c * (1002001 / 125000) + c⁻¹ + b⁻¹ * 4 ≤ 975601 / 100000
    linarith only [A,B,C,w,inv_pos.2 ha]
abbrev X := Fin 8 → Space
abbrev Sm (f:X→ℝ) := ContDiff ℝ (⊤:ℕ∞) f
def D (v:X) (f:X→ℝ) (x:X) := fderiv ℝ f x v
lemma dc {f} (h:Sm f) (v):Continuous (D v f) := (h.continuous_fderiv (by simp)).clm_apply continuous_const
lemma dl {f} (h:Sm f) (v x:X):HasDerivAt (fun t:ℝ=>f (x+t•v)) (D v f x) 0 :=
  (h.differentiable (by simp) x).hasFDerivAt.hasLineDerivAt v
section
variable {f:X→ℝ} (h:Sm f) (c:HasCompactSupport f)
include h c
lemma i1 {g:X→ℝ} (k:Continuous g):Integrable fun x=>g x*f x^2 :=
  by
  simp only [sq]
  --> ⊢ Integrable (fun x => g x * (f x * f x)) volume
  exact (k.mul (h.continuous.mul h.continuous)).integrable_of_hasCompactSupport (c.mul_left (f:=f)).mul_left
lemma i2 (v):Integrable fun x=>D v f x^2 :=
  by
  simp only [sq]
  --> ⊢ Integrable (fun x => D v f x * D v f x) volume
  have k:HasCompactSupport (D v f):=c.fderiv_apply ℝ v
  exact ((dc h v).mul (dc h v)).integrable_of_hasCompactSupport k.mul_left
lemma ik:Integrable (kinetic (fun _=>1) f) :=
  integrable_finset_sum _ fun _ _=>integrable_finset_sum _ fun _ _=>(i2 h c _).div_const _
lemma i3 (v):Integrable (D v f) := (dc h v).integrable_of_hasCompactSupport (c.fderiv_apply ℝ v)
lemma iz (v):∫ x,D v f x=0 := by
  have := integral_mul_fderiv_eq_neg_fderiv_mul_of_integrable (μ:=volume) (f:=fun _:X=>(1:ℝ)) (g:=f) (v:=v) (by simp) (by simp only [one_mul];exact i3 h c v) (by simpa using h.continuous.integrable_of_hasCompactSupport c) (by simp) (fun x _=>h.differentiable (by simp) x)
  --> this : ∫ (x : X), 1 * (fderiv ℝ f x) v = -∫ (x : X), (fderiv ℝ (fun x => 1) x) v * f x
  simpa [D] using this
end
def ss (e:ℝ) (a y:Space) := √(‖y-a‖^2+e)
def vv (i:Fin 8) (k:Fin 3):X := Pi.single i (EuclideanSpace.single k 1)
def g1 (e) (a y:Space) (k:Fin 3) := -4.004*ee (ss e a y)*(y k-a k)/ss e a y
def g2 (e) (a y:Space) (k:Fin 3) := ee (ss e a y)*((4.004^2/ss e a y^2+4.004/ss e a y^3)*(y k-a k)^2-4.004/ss e a y)
def R:Fin 3→Space := ![!₂[0,0,4.021],!₂[0,0,-1.899],!₂[0,0,-4.465]]
def W (e) (x:X) := ∑ i,(3/ss e (R 0) (x i)+4/ss e (R 1) (x i)+1/ss e (R 2) (x i))
lemma wp (e x):0 ≤ W e x := by unfold W ss;/-> ⊢ 0 ≤ ∑ i, (3 / √(‖x i - R 0‖ ^ 2 + e) + 4 / √(‖x i - R 1‖ ^ 2 + e) + 1 / √(‖x i - R 2‖ ^ 2 + e)) -/ positivity
abbrev M := molecule 8 4 nuclei
section
variable {e:ℝ} (he:0<e)
include he
lemma sp (a y):0<ss e a y := by unfold ss;positivity
lemma sm (a i):Sm fun x=>ss e a (x i) :=
  ContDiff.sqrt ((ContDiff.norm_sq ℝ (by fun_prop)).add contDiff_const) (fun x=>by positivity)
lemma ds (a i k) (x:X):HasDerivAt (fun t:ℝ=>ss e a ((x+t•vv i k) i)) ((x i k-a k)/ss e a (x i)) 0 := by
  have q (t:ℝ):‖(x+t•vv i k) i-a‖^2=‖x i-a‖^2+t*(t+2*(x i k-a k)) := by
    simp only [EuclideanSpace.norm_sq_eq,Fin.sum_univ_three]
    --> ⊢ ‖((x + t • vv i k) i - a).ofLp 0‖ ^ 2 + ‖((x + t • vv i k) i - a).ofLp 1‖ ^ 2 + ‖((x + t • vv i k) i - a).ofLp 2‖ ^ 2 = ‖(x i - a).ofLp 0‖ ^ 2 + ‖(x i - a).ofLp 1‖ ^ 2 + ‖(x i - a).ofLp 2‖ ^ 2 + …
    fin_cases k <;> simp [vv] <;> ring
  simp only [ss,q]
  --> ⊢ HasDerivAt (fun t => √(‖x i - a‖ ^ 2 + t * (t + 2 * ((x i).ofLp k - a.ofLp k)) + e)) (((x i).ofLp k - a.ofLp k) / √(‖x i - a‖ ^ 2 + e)) 0
  have t:=hasDerivAt_id' (0:ℝ)
  --> t : HasDerivAt (fun x => x) 1 0
  refine ((((t.fun_mul (t.add_const _)).const_add _).add_const e).sqrt (by simp only [zero_mul];positivity)).congr_deriv ?_
  --> ⊢ (1 * (0 + 2 * ((x i).ofLp k - a.ofLp k)) + 0 * 1) / (2 * √(‖x i - a‖ ^ 2 + 0 * (0 + 2 * ((x i).ofLp k - a.ofLp k)) + e)) = ((x i).ofLp k - a.ofLp k) / √(‖x i - a‖ ^ 2 + e)
  simp;/-> ⊢ 2 * ((x i).ofLp k - a.ofLp k) / (2 * √(‖x i - a‖ ^ 2 + e)) = ((x i).ofLp k - a.ofLp k) / √(‖x i - a‖ ^ 2 + e) -/ field_simp
lemma d0 (a i k) (x:X):HasDerivAt (fun t:ℝ=>ee (ss e a ((x+t•vv i k) i))) (g1 e a (x i) k) 0 := by
  refine ((ds he a i k x).const_mul _).exp.congr_deriv ?_
  --> ⊢ rexp (-4.004 * ss e a ((x + 0 • vv i k) i)) * (-4.004 * (((x i).ofLp k - a.ofLp k) / ss e a (x i))) = g1 e a (x i) k
  simp [g1,ee];/-> ⊢ -(rexp (-(4.004 * ss e a (x i))) * (4.004 * …)) = -(4.004 * rexp (-(4.004 * ss e a (x i))) * ((x i).ofLp k - a.ofLp k)) / ss e a (x i) -/ ring
lemma d1 (a i k) (x:X):HasDerivAt (fun t:ℝ=>g1 e a ((x+t•vv i k) i) k) (g2 e a (x i) k) 0 := by
  have t:HasDerivAt (fun t:ℝ=>(x+t•vv i k) i k-a k) 1 0 := by simp [vv];/-> ⊢ HasDerivAt (HAdd.hAdd ((x i).ofLp k)) 1 0 -/ exact (hasDerivAt_id' (0:ℝ)).const_add (x i k)
  refine ((((d0 he a i k x).const_mul _).fun_mul t).fun_div (ds he a i k x) (sp he _ _).ne').congr_deriv ?_
  --> ⊢ ((-4.004 * g1 e a (x i) k * (((x + 0 • vv i k) i).ofLp k - a.ofLp k) + -4.004 * ee (ss e a ((x + 0 • vv i k) i)) * 1) * ss e a ((x + 0 • vv i k) i) - -4.004 * ee (ss e a ((x + 0 • vv i k) i)) * (((x + 0 • vv i k) i).ofLp k - a.ofLp k) * (((x i).ofLp k - a.ofLp k) / ss e a (x i))) / ss e a ((x + 0 • vv i k) i) ^ 2 = g2 e a (x i) k
  have:=sp he a (x i)
  --> this : 0 < ss e a (x i)
  simp only [zero_smul,add_zero,g1,g2];field_simp;/-> ⊢ ee (ss e a (x i)) * (ss e a (x i) * (4.004 * ((x i).ofLp k - a.ofLp k) ^ 2 + -ss e a (x i)) - -((x i).ofLp k - a.ofLp k) ^ 2) = ee (ss e a (x i)) * (((x i).ofLp k - a.ofLp k) ^ 2 * (4.004 * ss e a (x i) + 1) - ss e a (x i) ^ 2) -/ ring
lemma lap (a y):∑ k,g2 e a y k ≤ ee (ss e a y)*(4.004^2-8.008/ss e a y) := by
  have p:=sp he a y
  --> p : 0 < ss e a y
  have q:∑ k,(y k-a k)^2 ≤ ss e a y^2 := by
    rw [ss,sq_sqrt (by positivity)];/-> ⊢ ∑ k, (y.ofLp k - a.ofLp k) ^ 2 ≤ ‖y - a‖ ^ 2 + e -/ simp [EuclideanSpace.norm_sq_eq,he.le]
  simp only [g2,← Finset.mul_sum,Finset.sum_sub_distrib]
  --> ⊢ ee (ss e a y) * ((4.004 ^ 2 / ss e a y ^ 2 + 4.004 / ss e a y ^ 3) * ∑ i, (y.ofLp i - a.ofLp i) ^ 2 - ∑ x, 4.004 / ss e a y) ≤ …
  refine mul_le_mul_of_nonneg_left ?_ (exp_pos _).le
  --> ⊢ … - ∑ x, 4.004 / ss e a y ≤ 4.004 ^ 2 - 8.008 / ss e a y
  grw [q]
  --> ⊢ … * ss e a y ^ 2 - ∑ x, 4.004 / ss e a y ≤ 4.004 ^ 2 - 8.008 / ss e a y
  apply le_of_eq;simp;field_simp;/-> ⊢ 4.004 * (4.004 * ss e a y + 1 - 3) = 4.004 ^ 2 * ss e a y - 8.008 -/ ring
lemma wc:Continuous (W e) := by
  have k (z:ℝ) (a i):Continuous fun x:X=>z/ss e a (x i) := continuous_const.div (sm he a i).continuous fun _=>(sp he _ _).ne'
  exact continuous_finset_sum _ fun i _=>((k _ _ i).add (k _ _ i)).add (k _ _ i)
lemma tri (a b y) (d:ℝ) (h:d^2 ≤ ‖a-b‖^2):d ≤ ss e a y+ss e b y := by
  have k (a):‖y-a‖ ≤ ss e a y := le_sqrt_of_sq_le (by linarith)
  have t:=dist_triangle_left a b y
  --> t : dist a b ≤ dist y a + dist y b
  simp only [dist_eq_norm] at t
  --> t : ‖a - b‖ ≤ ‖y - a‖ + ‖y - b‖
  linarith [k a,k b,le_of_sq_le_sq h (norm_nonneg _)]
lemma reg {f} (H:M.IsState f):∫ x,W e x*f x^2 ≤ (∫ x,kinetic (fun _=>1) f x)+78.0481 := by
  obtain ⟨h,c,-,n⟩:=H
  --> h : ContDiff ℝ (↑⊤) f;  c : HasCompactSupport f;  n : ∫ (x : Fin 8 → Space), f x ^ 2 = 1
  let p (y):=∑ a,ee (ss e (R a) y)
  have pp (y):0<p y := by unfold p ee;/-> ⊢ 0 < ∑ a, rexp (-4.004 * ss e (R a) y) -/ positivity
  let q (y k):=∑ a,g1 e (R a) y k
  let G (i k) (x:X):=q (x i) k/p (x i)*(f x*f x)
  have se (a i):Sm fun x=>ee (ss e a (x i)) := (contDiff_const.mul (sm he a i)).exp
  have sg (i k):Sm (G i k) := by
    refine ContDiff.mul (ContDiff.div (ContDiff.sum fun a _=>?_) (ContDiff.sum fun a _=>se _ i) fun x=>(pp _).ne') (h.mul h)
    --> a : Fin 3;  x✝ : a ∈ Finset.univ  ⊢ ContDiff ℝ ↑⊤ fun x => g1 e (R a) (x i) k
    exact ((contDiff_const.mul (se _ i)).mul (by fun_prop)).div (sm he _ i) fun _=>(sp he _ _).ne'
  have cg (i k):HasCompactSupport (G i k) := (c.mul_left (f:=f)).mul_left
  have A (i k x): -(D (vv i k) (G i k) x)/2*(-1) ≤ D (vv i k) f x^2/2+(∑ a,g2 e (R a) (x i) k)/p (x i)/2*f x^2 := by
    have a:=HasDerivAt.fun_sum (u:=Finset.univ) fun a _=>d0 he (R a) i k x
    --> a : HasDerivAt (fun y => ∑ i_1, ee (ss e (R i_1) ((x + y • vv i k) i))) (∑ i_1, g1 e (R i_1) (x i) k) 0
    have b:=HasDerivAt.fun_sum (u:=Finset.univ) fun a _=>d1 he (R a) i k x
    --> b : HasDerivAt (fun y => ∑ i_1, g1 e (R i_1) ((x + y • vv i k) i) k) (∑ i_1, g2 e (R i_1) (x i) k) 0
    have d:=dl h (vv i k) x
    --> d : HasDerivAt (fun t => f (x + t • vv i k)) (D (vv i k) f x) 0
    rw [(dl (sg i k) (vv i k) x).unique ((b.fun_div a (pp _).ne').fun_mul (d.fun_mul d))]
    simp only [zero_smul,add_zero]
    --> ⊢ -(((∑ i_1, g2 e (R i_1) (x i) k) * ∑ x_1, ee (ss e (R x_1) (x i)) - (∑ x_1, g1 e (R x_1) (x i) k) * ∑ x_1, g1 e (R x_1) (x i) k) / (∑ x_1, ee (ss e (R x_1) (x i))) ^ 2 * (f x * f x) + ((∑ x_1, g1 e (R x_1) (x i) k) / ∑ x_1, ee (ss e (R x_1) (x i))) * (D (vv i k) f x * f x + f x * D (vv i k) f x)) / 2 * -1 ≤ D (vv i k) f x ^ 2 / 2 + (∑ i_1, g2 e (R i_1) (x i) k) / p (x i) / 2 * f x ^ 2
    have z (p q r f d:ℝ) (h:0<p): -((r*p-q*q)/p^2*(f*f)+q/p*(d*f+f*d))/2*(-1) ≤ d^2/2+r/p/2*f^2 := by
      field_simp;/-> ⊢ f * ((r * p - q ^ 2) * f + p * q * d * (1 + 1)) ≤ p * (p * d ^ 2 + r * f ^ 2) -/ nlinarith [sq_nonneg (p*d-q*f)]
    exact z _ _ _ _ _ (pp _)
  have B (y):3/ss e (R 0) y+4/ss e (R 1) y+1/ss e (R 2) y+(∑ a,∑ k,g2 e (R a) y k)/p y/2 ≤ 9.75601 := by
    have:=pp y
    --> this : 0 < p y
    grw [Finset.sum_le_sum fun a _=>lap he (R a) y]
    --> ⊢ … + (∑ i, ee (ss e (R i) y) * (4.004 ^ 2 - 8.008 / ss e (R i) y)) / p y / 2 ≤ 9.75601
    simp only [p,Fin.sum_univ_three]
    --> ⊢ … + (ee (ss e (R 0) y) * (4.004 ^ 2 - 8.008 / ss e (R 0) y) + ee (ss e (R 1) y) * (4.004 ^ 2 - 8.008 / ss e (R 1) y) + ee (ss e (R 2) y) * (4.004 ^ 2 - 8.008 / ss e (R 2) y)) / (ee (ss e (R 0) y) + ee (ss e (R 1) y) + ee (ss e (R 2) y)) / 2 ≤ 9.75601
    apply pt _ _ _ (sp he _ _) (sp he _ _) (sp he _ _) <;> apply tri he <;> simp [R,EuclideanSpace.norm_sq_eq,Fin.sum_univ_three] <;> norm_num
  have C (x):W e x*f x^2+(∑ i,∑ k,D (vv i k) (G i k) x)/2 ≤ kinetic (fun _=>1) f x+(∑ _i:Fin 8,9.75601)*f x^2 := by
    unfold W kinetic
    --> ⊢ (∑ i, (3 / ss e (R 0) (x i) + 4 / ss e (R 1) (x i) + 1 / ss e (R 2) (x i))) * f x ^ 2 + … ≤ ∑ i, ∑ k, (fderiv ℝ f x) (Pi.single i (EuclideanSpace.single k 1)) ^ 2 / (2 * (fun x => 1) i) + (∑ _i, 9.75601) * f x ^ 2
    rw [Finset.sum_mul,Finset.sum_mul,Finset.sum_div,← Finset.sum_add_distrib,← Finset.sum_add_distrib]
    --> ⊢ ∑ x_1, ((3 / ss e (R 0) (x x_1) + 4 / ss e (R 1) (x x_1) + 1 / ss e (R 2) (x x_1)) * f x ^ 2 + (∑ k, D (vv x_1 k) (G x_1 k) x) / 2) ≤ ∑ x_1, (∑ k, (fderiv ℝ f x) (Pi.single x_1 (EuclideanSpace.single k 1)) ^ 2 / (2 * (fun x => 1) x_1) + 9.75601 * f x ^ 2)
    refine Finset.sum_le_sum fun i _=>?_
    --> i : Fin 8;  x✝ : i ∈ Finset.univ
    --> ⊢ (3 / ss e (R 0) (x i) + 4 / ss e (R 1) (x i) + 1 / ss e (R 2) (x i)) * f x ^ 2 + (∑ k, D (vv i k) (G i k) x) / 2 ≤ ∑ k, (fderiv ℝ f x) (Pi.single i (EuclideanSpace.single k 1)) ^ 2 / (2 * (fun x => 1) i) + 9.75601 * f x ^ 2
    have a:=Finset.sum_le_sum (s:=Finset.univ) fun k _=>A i k x
    --> a : ∑ i_1, -D (vv i i_1) (G i i_1) x / 2 * -1 ≤ ∑ i_1, (D (vv i i_1) f x ^ 2 / 2 + (∑ a, g2 e (R a) (x i) i_1) / p (x i) / 2 * f x ^ 2)
    have b:=mul_le_mul_of_nonneg_right (B (x i)) (sq_nonneg (f x))
    --> b : (3 / ss e (R 0) (x i) + 4 / ss e (R 1) (x i) + 1 / ss e (R 2) (x i) + (∑ a, ∑ k, g2 e (R a) (x i) k) / p (x i) / 2) * f x ^ 2 ≤ 9.75601 * f x ^ 2
    simp only [Fin.sum_univ_three,D,vv] at a b ⊢
    --> b : (… + (g2 e (R 0) (x i) 0 + g2 e (R 0) (x i) 1 + g2 e (R 0) (x i) 2 + (g2 e (R 1) (x i) 0 + g2 e (R 1) (x i) 1 + g2 e (R 1) (x i) 2) + (g2 e (R 2) (x i) 0 + g2 e (R 2) (x i) 1 + g2 e (R 2) (x i) 2)) / p (x i) / 2) * f x ^ 2 ≤ 9.75601 * f x ^ 2
    --> ⊢ (long)
    linear_combination a+b
  --> C : ∀ (x : X), W e x * f x ^ 2 + (∑ i, ∑ k, D (vv i k) (G i k) x) / 2 ≤ kinetic (fun x => 1) f x + (∑ _i, 9.75601) * f x ^ 2
  have j (i k):=i3 (sg i k) (cg i k) (vv i k)
  --> j : ∀ (i : Fin 8) (k : Fin 3), Integrable (D (vv i k) (G i k)) volume
  have j1 (i):=integrable_finset_sum Finset.univ fun k _=>j i k
  --> j1 : ∀ (i : Fin 8), Integrable (fun a => ∑ i_1, D (vv i i_1) (G i i_1) a) volume
  have j2:=(integrable_finset_sum Finset.univ fun i _=>j1 i).div_const 2
  --> j2 : Integrable (fun x => (∑ i, ∑ i_1, D (vv i i_1) (G i i_1) x) / 2) volume
  have w:=i1 h c (wc he)
  --> w : Integrable (fun x => W e x * f x ^ 2) volume
  have z (i):∫ x,∑ k,D (vv i k) (G i k) x=0 := by
    rw [integral_finset_sum _ fun k _=>j i k];/-> ⊢ ∑ i_1, ∫ (a : X), D (vv i i_1) (G i i_1) a = 0 -/ exact Finset.sum_eq_zero fun k _=>iz (sg i k) (cg i k) _
  have r:=integral_mono (w.add j2) ((ik h c).add (i1 h c continuous_const)) C
  --> r : ∫ (x : X), ((fun x => W e x * f x ^ 2) + fun x => (∑ i, ∑ i_1, D (vv i i_1) (G i i_1) x) / 2) x ≤ ∫ (x : X), (kinetic (fun x => 1) f + fun x => (∑ _i, 9.75601) * f x ^ 2) x
  rw [integral_add' w j2,integral_add' (ik h c) (i1 h c continuous_const),integral_div,integral_finset_sum _ fun i _=>j1 i,integral_const_mul,n] at r
  --> r : (∫ (a : X), W e a * f a ^ 2) + (∑ i, ∫ (a : X), ∑ i_1, D (vv i i_1) (G i i_1) a) / 2 ≤ (∫ (a : Fin 8 → Space), kinetic (fun x => 1) f a) + (∑ _i, 9.75601) * 1
  simp [z] at r
  --> r : ∫ (a : X), W e a * f a ^ 2 ≤ (∫ (a : Fin 8 → Space), kinetic (fun x => 1) f a) + 8 * 9.75601
  linarith
end
lemma att {f} (H:M.IsState f):Integrable (fun x=>W 0 x*f x^2) ∧ ∫ x,W 0 x*f x^2 ≤ (∫ x,kinetic (fun _=>1) f x)+78.0481 := by
  have fc:=H.1.continuous
  --> fc : Continuous f
  have m (e):Measurable fun x=>W e x*f x^2 := by unfold W ss;/-> ⊢ Measurable fun x => (∑ i, (3 / √(‖x i - R 0‖ ^ 2 + e) + 4 / √(‖x i - R 1‖ ^ 2 + e) + 1 / √(‖x i - R 2‖ ^ 2 + e))) * f x ^ 2 -/ fun_prop
  have p (e):0 ≤ᵐ[volume] fun x=>W e x*f x^2 := .of_forall fun x=>mul_nonneg (wp e x) (sq_nonneg _)
  have ae:∀ᵐ x:X,∀ i a,x i≠R a := ae_all_iff.2 fun i=>ae_all_iff.2 fun a=>by exact Measure.ae_eval_ne (fun _:Fin 8=>(volume:Measure Space)) i (R a)
  have L:∫⁻ x,ENNReal.ofReal (W 0 x*f x^2) ≤ .ofReal ((∫ x,kinetic (fun _=>1) f x)+78.0481) := by
    refine le_trans (lintegral_mono_ae ?_) ((lintegral_liminf_le (u:=atTop) fun n:ℕ=>(m (1/(n+1))).ennreal_ofReal).trans ?_)
    --> ⊢ ∀ᵐ (a : X), ENNReal.ofReal (W 0 a * f a ^ 2) ≤ liminf (fun i => ENNReal.ofReal (W (1 / (↑i + 1)) a * f a ^ 2)) atTop
    · filter_upwards [ae] with x hx
      --> x : X;  hx : ∀ (i : Fin 8) (a : Fin 3), x i ≠ R a
      --> ⊢ ENNReal.ofReal (W 0 x * f x ^ 2) ≤ liminf (fun i => ENNReal.ofReal (W (1 / (↑i + 1)) x * f x ^ 2)) atTop
      have k (z:ℝ) (a i):Tendsto (fun n:ℕ=>z/ss (1/(n+1)) (R a) (x i)) atTop (𝓝 (z/ss 0 (R a) (x i))) :=
        tendsto_const_nhds.div (tendsto_one_div_add_atTop_nhds_zero_nat.const_add _).sqrt (by simpa [ss,sub_eq_zero] using hx i a)
      exact (ENNReal.tendsto_ofReal ((tendsto_finset_sum _ fun i _=>((k 3 0 i).add (k 4 1 i)).add (k 1 2 i)).mul_const _)).liminf_eq.ge
    --> ⊢ liminf (fun i => ∫⁻ (a : X), ENNReal.ofReal (W (1 / (↑i + 1)) a * f a ^ 2) ∂volume) atTop ≤ …
    · refine liminf_le_of_frequently_le' (.of_forall fun n=>?_)
      --> n : ℕ  ⊢ ∫⁻ (a : X), ENNReal.ofReal (W (1 / (↑n + 1)) a * f a ^ 2) ∂volume ≤ …
      have e:(0:ℝ)<1/(n+1) := by positivity
      rw [← ofReal_integral_eq_lintegral_ofReal (i1 H.1 H.2.1 (wc e)) (p _)]
      --> ⊢ ENNReal.ofReal (∫ (x : X), W (1 / (↑n + 1)) x * f x ^ 2) ≤ …
      exact ENNReal.ofReal_le_ofReal (reg e H)
  --> L : ∫⁻ (x : X), ENNReal.ofReal (W 0 x * f x ^ 2) ≤ ENNReal.ofReal ((∫ (x : Fin 8 → Space), kinetic (fun x => 1) f x) + 78.0481)
  have I:Integrable (fun x=>W 0 x*f x^2) := ⟨(m 0).aestronglyMeasurable,(hasFiniteIntegral_iff_ofReal (p 0)).2 (L.trans_lt ENNReal.ofReal_lt_top)⟩
  rw [← ofReal_integral_eq_lintegral_ofReal I (p 0)] at L
  --> L : ENNReal.ofReal (∫ (x : X), W 0 x * f x ^ 2) ≤ …
  exact ⟨I,(ENNReal.ofReal_le_ofReal_iff (by unfold kinetic;positivity)).1 L⟩
def Q (x:X) := ∑ i,∑ j∈Finset.Iio i,1/‖x i-x j‖
def nr := nuclearRepulsion nuclei
lemma nb:3.9393 ≤ nr ∧ nr ≤ 3.9394 := by
  simp [nr,nuclearRepulsion,nuclei,EuclideanSpace.norm_eq,Fin.sum_univ_three,sqrt_sq_eq_abs]
  --> ⊢ 3.9393 ≤ 3 * 4 / |4.021 + 1.899| + 3 / |4.021 + 4.465| + 4 / |-1.899 + 4.465| ∧ 3 * 4 / |4.021 + 1.899| + 3 / |4.021 + 4.465| + 4 / |-1.899 + 4.465| ≤ 3.9394
  norm_num
def J (f:X→ℝ) (x) := kinetic (fun _=>1) f x+nr*f x^2-W 0 x*f x^2+Q x*f x^2
lemma en (f):M.energy f=∫ x,J f x := by
  unfold Particles.energy;congr 1;ext x
  --> x : Fin 8 → Space  ⊢ kinetic M.mass f x + M.potential x * f x ^ 2 = J f x
  simp [J,molecule,coulomb,nr,nuclei,W,Q,ss,R,Finset.sum_add_distrib];ring
lemma low {f} (H:M.IsState f): -74.109 ≤ M.energy f := by
  rw [en]
  --> ⊢ -74.109 ≤ ∫ (x : Fin 8 → Space), J f x
  by_cases I:Integrable (J f)
  swap
  --> I : ¬Integrable (J f) volume
  · rw [integral_undef I];/-> ⊢ -74.109 ≤ 0 -/ norm_num
  --> I : Integrable (J f) volume
  have a:=ik H.1 H.2.1
  --> a : Integrable (kinetic (fun x => 1) f) volume
  have b:=i1 H.1 H.2.1 (continuous_const (y:=nr))
  --> b : Integrable (fun x => nr * f x ^ 2) volume
  have r:=integral_mono ((a.add b).sub (att H).1) I fun x=>le_add_of_nonneg_right (by unfold Q;/-> x : Fin 8 → Space  ⊢ 0 ≤ (∑ i, ∑ j < i, 1 / ‖x i - x j‖) * f x ^ 2 -/ positivity)
  --> r : ∫ (x : Fin 8 → Space), ((kinetic (fun x => 1) f + fun x => nr * f x ^ 2) - fun x => W 0 x * f x ^ 2) x ≤ ∫ (x : Fin 8 → Space), J f x
  rw [integral_sub' (a.add b) (att H).1,integral_add' a b,integral_const_mul,H.2.2.2] at r
  --> r : (∫ (a : Fin 8 → Space), kinetic (fun x => 1) f a) + nr * 1 - ∫ (a : Fin 8 → Space), W 0 a * f a ^ 2 ≤ ∫ (x : Fin 8 → Space), J f x
  linarith [(att H).2,nb.1]
lemma ex:∃ f,M.IsState f := …  -- left out, as it's proved elsewhere
lemma up:∃ f,M.IsState f ∧ M.energy f<3.9395 := …  -- left out, as it's proved elsewhere
theorem main : Facts → Claim (-74.109) ∧ ¬Claim (3.9395) := by
  intro _
  --> a✝ : Facts
  obtain ⟨f,h,u⟩:=up
  --> f : (Fin 8 → Space) → ℝ;  h : M.IsState f;  u : M.energy f < 3.9395
  have b:∀ y∈M.energy '' {f|M.IsState f},-74.109 ≤ y := by rintro _ ⟨g,k,rfl⟩;/-> g : (Fin 8 → Space) → ℝ;  k : g ∈ {f | M.IsState f}  ⊢ -74.109 ≤ M.energy g -/ exact low k
  exact ⟨le_csInf ⟨_,f,h,rfl⟩ b,not_le.2 ((csInf_le ⟨_,b⟩ ⟨f,h,rfl⟩).trans_lt u)⟩
```
